# BeLiH₂⁺: ³Δ: bounds proved in Lean

## Problem

I want rigorous lower and upper bounds on the lowest energy, in hartree, of the cluster BeLiH₂⁺, among states with the symmetry ³Δ (total spin 1, orbital angular momentum ±2 about the axis). The Hamiltonian is the nonrelativistic Coulomb one, with fixed point nuclei, and the energy includes their repulsion. The Lean file below gives their positions in bohr.

## Result

The exact value is between -45.05316 and 6.66687.

## The claim in Lean 4

```lean
import Mathlib

open MeasureTheory

abbrev Space := EuclideanSpace ℝ (Fin 3)

/-- `N` quantum particles: their masses, their potential energy, and a condition on their wave function. -/
structure Particles (N : ℕ) where
  mass : Fin N → ℝ
  potential : (Fin N → Space) → ℝ
  Allowed : ((Fin N → Space) → ℝ) → Prop

def Particles.IsState {N : ℕ} (S : Particles N) (ψ : (Fin N → Space) → ℝ) : Prop :=
  ContDiff ℝ (⊤ : ℕ∞) ψ ∧ HasCompactSupport ψ ∧ S.Allowed ψ ∧ ∫ x, ψ x ^ 2 = 1

noncomputable def kinetic {N : ℕ} (mass : Fin N → ℝ) (ψ : (Fin N → Space) → ℝ)
    (x : Fin N → Space) : ℝ :=
  ∑ i, ∑ k, fderiv ℝ ψ x (Pi.single i (EuclideanSpace.single k 1)) ^ 2 / (2 * mass i)

noncomputable def Particles.energy {N : ℕ} (S : Particles N) (ψ : (Fin N → Space) → ℝ) : ℝ :=
  ∫ x, (kinetic S.mass ψ x + S.potential x * ψ x ^ 2)

noncomputable def Particles.groundEnergy {N : ℕ} (S : Particles N) : ℝ :=
  sInf (S.energy '' {ψ | S.IsState ψ})

/-- The Pauli principle for electrons, of which the first `up` have spin up and the rest spin down. -/
def Pauli {N : ℕ} (up : ℕ) (ψ : (Fin N → Space) → ℝ) : Prop :=
  ∀ i j : Fin N, i ≠ j → (i.val < up ↔ j.val < up) → ∀ x, ψ (x ∘ Equiv.swap i j) = -ψ x

/-- The Coulomb energy of electrons at `x`, among nuclei given as (charge, position). -/
noncomputable def coulomb {N : ℕ} (nuclei : List (ℝ × Space)) (x : Fin N → Space) : ℝ :=
  ∑ i, ((∑ j ∈ Finset.Iio i, 1 / ‖x i - x j‖) - (nuclei.map fun n => n.1 / ‖x i - n.2‖).sum)

/-- The Coulomb repulsion of the nuclei, with each pair counted once. -/
noncomputable def nuclearRepulsion : List (ℝ × Space) → ℝ
  | [] => 0
  | n :: rest => (rest.map fun m => n.1 * m.1 / ‖n.2 - m.2‖).sum + nuclearRepulsion rest

/-- `N` electrons, `up` of them with spin up, among fixed nuclei. -/
noncomputable def molecule (N up : ℕ) (nuclei : List (ℝ × Space)) : Particles N where
  mass _ := 1
  potential x := coulomb nuclei x + nuclearRepulsion nuclei
  Allowed := Pauli up

/-- The same particles, with a further condition on their wave function. -/
def Particles.restrict {N : ℕ} (S : Particles N) (P : ((Fin N → Space) → ℝ) → Prop) : Particles N :=
  { S with Allowed := fun ψ => S.Allowed ψ ∧ P ψ }

/-- The same particles, with `V` added to their potential energy. -/
def Particles.perturb {N : ℕ} (S : Particles N) (V : (Fin N → Space) → ℝ) : Particles N :=
  { S with potential := fun x => S.potential x + V x }

/-- The energy levels, by the min-max principle. They are counted from 0, with multiplicity. -/
noncomputable def Particles.level {N : ℕ} (S : Particles N) (k : ℕ) : ℝ :=
  sInf {E | ∃ ψ : Fin (k + 1) → (Fin N → Space) → ℝ, ∀ c : Fin (k + 1) → ℝ, ∑ a, c a ^ 2 = 1 →
    S.IsState (∑ a, c a • ψ a) ∧ S.energy (∑ a, c a • ψ a) ≤ E}

noncomputable def mean {N : ℕ} (f ψ : (Fin N → Space) → ℝ) : ℝ :=
  ∫ x, f x * ψ x ^ 2

/-- The value of `A` in the ground state, or its least value if there are several: the lower limit of
`A ψ` as the energy of `ψ` tends to the lowest. -/
noncomputable def Particles.groundValue {N : ℕ} (S : Particles N) (A : ((Fin N → Space) → ℝ) → ℝ) : ℝ :=
  sSup {a | ∃ ε > 0, ∀ ψ, S.IsState ψ → S.energy ψ ≤ S.groundEnergy + ε → a ≤ A ψ}

/-- Fock's condition that the spin can't be raised. With `Pauli up`, it makes the total spin exactly `up - N / 2`. -/
def PureSpin {N : ℕ} (up : ℕ) (ψ : (Fin N → Space) → ℝ) : Prop :=
  ∀ j : Fin N, up ≤ j.val → ∀ x, ψ x = ∑ i : Fin N with i.val < up, ψ (x ∘ Equiv.swap i j)

noncomputable def rotateAboutZ (θ : ℝ) (r : Space) : Space :=
  !₂[Real.cos θ * r 0 - Real.sin θ * r 1, Real.sin θ * r 0 + Real.cos θ * r 1, r 2]

/-- `ψ` combines only the total orbital angular momenta `m` and `-m` about the z axis. -/
def HasAxialMomentum {N : ℕ} (m : ℕ) (ψ : (Fin N → Space) → ℝ) : Prop :=
  ∀ θ x, ψ (rotateAboutZ θ ∘ x) + ψ (rotateAboutZ (-θ) ∘ x) = 2 * Real.cos (m * θ) * ψ x

noncomputable def nuclei : List (ℝ × Space) :=
  [(4, !₂[0, 0, -1.976]), (3, !₂[0, 0, 3.916]), (1, !₂[0, 0, -4.449]),
   (1, !₂[0, 0, 0.604])]

noncomputable def states : Particles 8 :=
  (molecule 8 5 nuclei).restrict fun ψ =>
    PureSpin 5 ψ ∧
    HasAxialMomentum 2 ψ

noncomputable def quantity : ℝ :=
  states.groundEnergy

def Claim (bound : ℝ) : Prop :=
  bound ≤ quantity
```

No numerical facts are assumed, so `Facts` below is just `True`.

## Proof

Comments that start with `-->` or `/->` are Lean's own output: what is new in the first goal and its hypotheses before the next tactic, apart from very long entries. In them, … is a subterm that hasn't changed since that goal or hypothesis was last shown.

```lean
noncomputable section
set_option maxHeartbeats 4000000
set_option maxRecDepth 20000
def g (s:ℝ) := (630000000000*s^2 + 375070500000*s + 99243654300)/(1000000000000*s^3 + 595350000000*s^2 + 236294415000*s + 62523502209)
def W (s:ℝ) := (22/5)*g s-g s^2/2
lemma gb (s:ℝ) (h:0<s) : g s^2*(s^2+15752961/100000000)≤3969/10000 := by
  have e : 3969/10000-g s^2*(s^2+15752961/100000000)=(12407789013376050000000*s^3)/(1000000000000*s^3 + 595350000000*s^2 + 236294415000*s + 62523502209)^2 := by unfold g; field_simp; /-> ⊢ 3969 * (s * (s * (s * 1000000000000 + 595350000000) + 236294415000) + 62523502209) ^ 2 * 100000000 - 10000 * (s * (630000000000 * s + 375070500000) + 99243654300) ^ 2 * (s ^ 2 * 100000000 + 15752961) = 10000 * s ^ 3 * 100000000 * 12407789013376050000000 -/ ring
  rw [←sub_nonneg,e]; /-> ⊢ 0 ≤ 12407789013376050000000 * s ^ 3 / (1000000000000 * s ^ 3 + 595350000000 * s ^ 2 + 236294415000 * s + 62523502209) ^ 2 -/ positivity
lemma gg (s r:ℝ) (h:0<s) (k:0<r) : g s*g r*(s+r)≤1 := by
  have := mul_le_mul (gb s h) (gb r k) (by positivity) (by norm_num)
  --> this : g s ^ 2 * (s ^ 2 + 15752961 / 100000000) * (g r ^ 2 * (r ^ 2 + 15752961 / 100000000)) ≤ 3969 / 10000 * (3969 / 10000)
  apply le_of_sq_le_sq _ zero_le_one
  --> ⊢ (g s * g r * (s + r)) ^ 2 ≤ 1 ^ 2
  nlinarith [sq_nonneg (g s*g r*(s*r-15752961/100000000))]
lemma wo (s:ℝ) (h:9/5≤ s) : 0≤W s-4/s+(1403/1000)/s := by
  have : 0<s := by linarith
  have e : W s-4/s+(1403/1000)/s=(175000000000000000000000*s^6 + 9922500000000000000000*s^5 - 309900125272500000000000*s^4 - 365043467647246500000000*s^3 - 169198814880902505825000*s^2 - 54358302808956036956310*s - 10152162089059516003531557/1000)/(s*(1000000000000*s^3 + 595350000000*s^2 + 236294415000*s + 62523502209)^2) := by unfold W g; field_simp; ring
  rw [e]; refine div_nonneg ?_ (by positivity)
  --> ⊢ 0 ≤ 175000000000000000000000 * s ^ 6 + 9922500000000000000000 * s ^ 5 - 309900125272500000000000 * s ^ 4 - 365043467647246500000000 * s ^ 3 - 169198814880902505825000 * s ^ 2 - 54358302808956036956310 * s - 10152162089059516003531557 / 1000
  have A := sub_nonneg.2 h
  --> A : 0 ≤ s - 9 / 5
  linarith [pow_nonneg A 2,pow_nonneg A 3,pow_nonneg A 4,pow_nonneg A 5,pow_nonneg A 6]
lemma dm (x:ℝ) : HasDerivAt (fun x:ℝ=>max x 0^2) (2*max x 0) x := …  -- left out, as it's proved elsewhere
def R0 : Space := !₂[0,0,-1.976]
def f0 (s:ℝ) := max (9/5-s) 0^2*((((((((0*s+(57484375/114791256))*s+(-246439375/114791256))*s+(97391875/25509168))*s+(-13937875/4251528))*s+(6125/2187))*s+(-1169/5832))*s+(61201/58320))*s+(100/81))
def d0 (s:ℝ) := max (9/5-s) 0^2*(402390625*s^6/114791256 - 246439375*s^5/19131876 + 486959375*s^4/25509168 - 13937875*s^3/1062882 + 6125*s^2… (a table of numbers)
lemma D0 (s:ℝ) : HasDerivAt f0 (d0 s) s := by
  refine (((dm _).comp s ((hasDerivAt_id' s).const_sub (9/5:ℝ))).fun_mul (((((((((((((((((hasDerivAt_const s (0:ℝ)).fun_mul (hasDerivAt_id' s)).add_const (57484375/114791256:ℝ)).fun_mul (hasDerivAt_id' s)).add_const (-246439375/114791256:ℝ)).fun_mul (hasDerivAt_id' s)).add_const (97391875/25509168:ℝ)).fun_mul (hasDerivAt_id' s)).add_const (-13937875/4251528:ℝ)).fun_mul (hasDerivAt_id' s)).add_const (6125/2187:ℝ)).fun_mul (hasDerivAt_id' s)).add_const (-1169/5832:ℝ)).fun_mul (hasDerivAt_id' s)).add_const (61201/58320:ℝ)).fun_mul (hasDerivAt_id' s)).add_const (100/81:ℝ))).congr_deriv ?_
  simp only [d0,Function.comp]; ring
lemma z0 (s:ℝ) (h:9/5≤ s) : f0 s=0 ∧ d0 s=0 := by
  unfold f0 d0; rw [max_eq_right (by linarith)]; simp
lemma m0 (s:ℝ) (h:0<s) : 0≤f0 s-s*d0 s := by
  rcases le_total (9/5) s with k|k
  --> k : 9 / 5 ≤ s
  · simp [z0 s k]
  --> k : s ≤ 9 / 5
  have N : 0≤(-57484375*s^9/14348907 + 3173681875*s^8/114791256 - 111977375*s^7/1417176 + 509728625*s^6/4251528 - 25483325*s^5/236196 + 274309*s^4/4374 - 126497*s^3/5832 + 25861*s^2/8100 + 4) := by (have A : 0≤ s-(0) := (by linarith); have B : 0≤(9/5)-s := (by linarith); have C : ∀ x y:ℝ, 0≤x → 0≤y → 0≤(7812500/387420489)*x^0*y^9+(7812500/43046721)*x^1*y^8+(1205815625/1549681956)*x^2*y^7+(4404903125/3099363912)*x^3*y^6+(404031250/129140163)*x^4*y^5+(3463140625/3099363912)*x^5*y^4+(10542109375/3099363912)*x^6*y^3+(1100321875/1033121304)*x^7*y^2+(239190625/516560652)*x^8*y^1+(0)*x^9*y^0 := (by intros; positivity); exact (C _ _ A B).trans_eq (by ring))
  unfold f0 d0; rw [max_eq_left (by linarith)]; exact N.trans_eq (by ring)
lemma i0 (s:ℝ) (h:0<s) (k:s≤9/5) : 0≤(d0 s+2*f0 s/s-f0 s^2)/2-4/s+W s-(3)/(1473/250-s)-(1)/(2473/1000-s)-(1)/(129/50-s)-(-1051/200) := by
  have p1 : 0<1473/250-s := by linarith
  have p2 : 0<2473/1000-s := by linarith
  have p3 : 0<129/50-s := by linarith
  have e : (d0 s+2*f0 s/s-f0 s^2)/2-4/s+W s-(3)/(1473/250-s)-(1)/(2473/1000-s)-(1)/(129/50-s)-(-1051/200)=(-25816041946411132812500000000000000000*s^25/205891132094649 + 376486550982093811035156250000000000000*s^24/205891132094649 - … (the rest is mostly numbers)
def R1 : Space := !₂[0,0,3.916]

-- Left out here: 20 repetitive declarations (f1, d1, D1, …, i3).
def sr (e:ℝ) (R x:Space) := √(‖x-R‖^2+e)
lemma sp {e:ℝ} (h:0<e) (R x) : 0<sr e R x := by unfold sr; positivity
lemma sl {e:ℝ} (h:0<e) (R x) : dist x R≤ sr e R x := Real.le_sqrt_of_sq_le (by rw [dist_eq_norm]; /-> ⊢ ‖x - R‖ ^ 2 ≤ ‖x - R‖ ^ 2 + e -/ linarith)
@[fun_prop] lemma sc (e R) : Continuous (sr e R) := by unfold sr; /-> ⊢ Continuous fun x => √(‖x - R‖ ^ 2 + e) -/ fun_prop
def FF (f:ℝ→ℝ) (e:ℝ) (R:Space) (k:Fin 3) (x:Space) := f (sr e R x)/sr e R x*(x k-R k)
def DD (f d:ℝ→ℝ) (e:ℝ) (R:Space) (k:Fin 3) (x:Space) := f (sr e R x)/sr e R x+(sr e R x*d (sr e R x)-f (sr e R x))/sr e R x^3*(x k-R k)^2
def Good (k:Fin 3) (F D:Space→ℝ) := Continuous F ∧ Continuous D ∧ ∀ x, HasDerivAt (fun t:ℝ=>F (x+t•EuclideanSpace.single k 1)) (D x) 0
lemma Good.add {k F D G E} (a:Good k F D) (b:Good k G E) : Good k (F+G) (D+E) := ⟨a.1.add b.1,a.2.1.add b.2.1,fun x=>(a.2.2 x).add (b.2.2 x)⟩
lemma good {f d:ℝ→ℝ} {e:ℝ} (h:0<e) (R k) (H:∀ s,HasDerivAt f (d s) s) (c:Continuous d) : Good k (FF f e R k) (DD f d e R k) := by
  have cf : Continuous f := continuous_iff_continuousAt.2 fun s=>(H s).continuousAt
  have n := fun x=>(sp h R x).ne'
  --> n : ∀ (x : Space), sr e R x ≠ 0
  refine ⟨by unfold FF; fun_prop (disch:=simp [n]),by unfold DD; fun_prop (disch:=simp [n]),fun x=>?_⟩
  --> x : Space  ⊢ HasDerivAt (fun t => FF f e R k (x + t • EuclideanSpace.single k 1)) (DD f d e R k x) 0
  have I := hasDerivAt_id' (0:ℝ)
  --> I : HasDerivAt (fun x => x) 1 0
  have a : HasDerivAt (fun t:ℝ=>sr e R (x+t•EuclideanSpace.single k 1)) ((x k-R k)/sr e R x) 0 := by
    have q (t:ℝ) : ‖x+t•EuclideanSpace.single k 1-R‖^2+e=t*(t+2*(x k-R k))+(‖x-R‖^2+e) := by
      simp only [EuclideanSpace.real_norm_sq_eq,Fin.sum_univ_three]
      --> ⊢ (x + t • EuclideanSpace.single k 1 - R).ofLp 0 ^ 2 + (x + t • EuclideanSpace.single k 1 - R).ofLp 1 ^ 2 + (x + t • EuclideanSpace.single k 1 - R).ofLp 2 ^ 2 + e = t * (t + 2 * (x.ofLp k - R.ofLp k)) + ((x - R).ofLp 0 ^ 2 + (x - R).ofLp 1 ^ 2 + (x - R).ofLp 2 ^ 2 + e)
      fin_cases k <;> simp <;> ring
    simp only [sr,q]
    --> ⊢ HasDerivAt (fun t => √(t * (t + 2 * (x.ofLp k - R.ofLp k)) + (‖x - R‖ ^ 2 + e))) ((x.ofLp k - R.ofLp k) / √(‖x - R‖ ^ 2 + e)) 0
    refine (((I.fun_mul (I.add_const _)).add_const _).sqrt (by rw [zero_mul]; positivity)).congr_deriv ?_
    --> ⊢ (1 * (0 + 2 * (x.ofLp k - R.ofLp k)) + 0 * 1) / (2 * √(0 * (0 + 2 * (x.ofLp k - R.ofLp k)) + (‖x - R‖ ^ 2 + e))) = (x.ofLp k - R.ofLp k) / √(‖x - R‖ ^ 2 + e)
    simp; /-> ⊢ 2 * (x.ofLp k - R.ofLp k) / (2 * √(‖x - R‖ ^ 2 + e)) = (x.ofLp k - R.ofLp k) / √(‖x - R‖ ^ 2 + e) -/ ring
  refine ((((H _).comp 0 a).fun_div a (n _)).fun_mul ((I.const_add (x k)).sub_const (R k)) |>.congr_deriv ?_).congr_of_eventuallyEq (.of_forall fun t=>?_)
  · have := n x
    --> this : sr e R x ≠ 0  ⊢ (long)
    simp [DD]; field_simp; /-> ⊢ (x.ofLp k - R.ofLp k) ^ 2 * (d (sr e R x) * sr e R x - f (sr e R x)) + sr e R x ^ 2 * f (sr e R x) = sr e R x ^ 2 * f (sr e R x) + (x.ofLp k - R.ofLp k) ^ 2 * (d (sr e R x) * sr e R x - f (sr e R x)) -/ ring
  --> t : ℝ
  --> ⊢ … t = (fun i => (f ∘ fun t => sr e R (x + t • EuclideanSpace.single k 1)) i / sr e R (x + i • EuclideanSpace.single k 1) * (x.ofLp k + i - R.ofLp k)) t
  · simp [FF]
lemma one (f d:ℝ→ℝ) {e:ℝ} (h:0<e) (R x) (m:∀ s,0<s→0≤f s-s*d s) : d (sr e R x)+2*f (sr e R x)/sr e R x-f (sr e R x)^2≤∑ k,(DD f d e R k x-FF f e R k x^2) := by
  have q : sr e R x^2=‖x-R‖^2+e := Real.sq_sqrt (by positivity)
  have p := sp h R x
  --> p : 0 < sr e R x
  simp only [DD,FF,EuclideanSpace.real_norm_sq_eq,Fin.sum_univ_three,PiLp.sub_apply] at q ⊢
  --> q : sr e R x ^ 2 = (x.ofLp 0 - R.ofLp 0) ^ 2 + (x.ofLp 1 - R.ofLp 1) ^ 2 + (x.ofLp 2 - R.ofLp 2) ^ 2 + e
  --> ⊢ (long)
  generalize sr e R x=s at *
  --> s : ℝ;  p : 0 < s
  --> q : s ^ 2 = (x.ofLp 0 - R.ofLp 0) ^ 2 + (x.ofLp 1 - R.ofLp 1) ^ 2 + (x.ofLp 2 - R.ofLp 2) ^ 2 + e
  --> ⊢ d s + 2 * f s / s - f s ^ 2 ≤ f s / s + (s * d s - f s) / s ^ 3 * (x.ofLp 0 - R.ofLp 0) ^ 2 - (f s / s * (x.ofLp 0 - R.ofLp 0)) ^ 2 + (f s / s + (s * d s - f s) / s ^ 3 * (x.ofLp 1 - R.ofLp 1) ^ 2 - (f s / s * (x.ofLp 1 - R.ofLp 1)) ^ 2) + (f s / s + (s * d s - f s) / s ^ 3 * (x.ofLp 2 - R.ofLp 2) ^ 2 - (f s / s * (x.ofLp 2 - R.ofLp 2)) ^ 2)
  have := m s p
  --> this : 0 ≤ f s - s * d s
  have u : 0≤ s^2-((x 0-R 0)^2+(x 1-R 1)^2+(x 2-R 2)^2) := by linarith
  rw [←sub_nonneg]
  --> ⊢ 0 ≤ … - (d s + 2 * f s / s - f s ^ 2)
  refine (mul_nonneg u (by positivity : 0≤(f s-s*d s)/s^3+f s^2/s^2)).trans_eq ?_
  --> ⊢ (s ^ 2 - ((x.ofLp 0 - R.ofLp 0) ^ 2 + (x.ofLp 1 - R.ofLp 1) ^ 2 + (x.ofLp 2 - R.ofLp 2) ^ 2)) * ((f s - s * d s) / s ^ 3 + f s ^ 2 / s ^ 2) = …
  field_simp; /-> ⊢ … * (f s - s * d s + s * f s ^ 2) = s ^ 2 * f s + (x.ofLp 0 - R.ofLp 0) ^ 2 * (s * d s - f s) - s * (x.ofLp 0 - R.ofLp 0) ^ 2 * f s ^ 2 + (s ^ 2 * f s + (x.ofLp 1 - R.ofLp 1) ^ 2 * (s * d s - f s) - s * (x.ofLp 1 - R.ofLp 1) ^ 2 * f s ^ 2) + (s ^ 2 * f s + (x.ofLp 2 - R.ofLp 2) ^ 2 * (s * d s - f s) - s * (x.ofLp 2 - R.ofLp 2) ^ 2 * f s ^ 2) - s ^ 2 * (s * d s + f s * 2 - s * f s ^ 2) -/ ring
lemma r01 : ‖R0-R1‖=1473/250 := by
  rw [←sq_eq_sq₀ (by positivity) (by positivity),EuclideanSpace.real_norm_sq_eq]
  --> ⊢ ∑ i, (R0 - R1).ofLp i ^ 2 = (1473 / 250) ^ 2
  simp [Fin.sum_univ_three,R0,R1]; /-> ⊢ (-1.976 - 3.916) ^ 2 = (1473 / 250) ^ 2 -/ norm_num
lemma t01 {e:ℝ} (h:0<e) (x) : 1473/250-sr e R0 x≤ sr e R1 x := by
  linarith [r01,dist_eq_norm R0 R1,dist_triangle_left R0 R1 x,sl h R0 x,sl h R1 x]

-- Left out here: 22 repetitive declarations (r02, t02, r03, …, t32).
def FT (e k) := FF f0 e R0 k+FF f1 e R1 k+FF f2 e R2 k+FF f3 e R3 k
def DT (e k) := DD f0 d0 e R0 k+DD f1 d1 e R1 k+DD f2 d2 e R2 k+DD f3 d3 e R3 k
lemma GT {e:ℝ} (h:0<e) (k) : Good k (FT e k) (DT e k) := (good h R0 k D0 (by unfold d0; fun_prop)) |>.add (good h R1 k D1 (by unfold d1; fun_prop)) |>.add (good h R2 k D2 (by unfold d2; fun_prop)) |>.add (good h R3 k D3 (by unfold d3; fun_prop))
def U (e x) := 4/sr e R0 x+3/sr e R1 x+1/sr e R2 x+1/sr e R3 x
lemma loc {e:ℝ} (h:0<e) (x) : -1051/200+U e x-W (sr e R0 x)≤(∑ k,(DT e k x-FT e k x^2))/2 := by
  simp only [U,DT,FT,Pi.add_apply]
  --> ⊢ -1051 / 200 + (4 / sr e R0 x + 3 / sr e R1 x + 1 / sr e R2 x + 1 / sr e R3 x) - W (sr e R0 x) ≤ (∑ k, (DD f0 d0 e R0 k x + DD f1 d1 e R1 k x + DD f2 d2 e R2 k x + DD f3 d3 e R3 k x - (FF f0 e R0 k x + FF f1 e R1 k x + FF f2 e R2 k x + FF f3 e R3 k x) ^ 2)) / 2
  rcases le_total (sr e R0 x) (9/5) with h0|h0
  --> h0 : sr e R0 x ≤ 9 / 5
  · have A := i0 _ (sp h _ x) h0
    --> A : 0 ≤ (d0 (sr e R0 x) + 2 * f0 (sr e R0 x) / sr e R0 x - f0 (sr e R0 x) ^ 2) / 2 - 4 / sr e R0 x + W (sr e R0 x) - 3 / (1473 / 250 - sr e R0 x) - 1 / (2473 / 1000 - sr e R0 x) - 1 / (129 / 50 - sr e R0 x) - -1051 / 200
    have B := one _ _ h R0 x m0
    --> B : d0 (sr e R0 x) + 2 * f0 (sr e R0 x) / sr e R0 x - f0 (sr e R0 x) ^ 2 ≤ ∑ k, (DD f0 d0 e R0 k x - FF f0 e R0 k x ^ 2)
    have k1 : 66/25≤ sr e R1 x := by linarith only [h0,t01 h x]
    have v1 (k) : FF f1 e R1 k x=0 ∧ DD f1 d1 e R1 k x=0 := by simp [FF,DD,z1 _ k1]
    have u1 := div_le_div_of_nonneg_left (by norm_num : (0:ℝ)≤3) (by linarith only [h0]) (t01 h x)
    --> u1 : 3 / sr e R1 x ≤ 3 / (1473 / 250 - sr e R0 x)
    have k2 : 67/100≤ sr e R2 x := by linarith only [h0,t02 h x]
    have v2 (k) : FF f2 e R2 k x=0 ∧ DD f2 d2 e R2 k x=0 := by simp [FF,DD,z2 _ k2]
    have u2 := div_le_div_of_nonneg_left (by norm_num : (0:ℝ)≤1) (by linarith only [h0]) (t02 h x)
    --> u2 : 1 / sr e R2 x ≤ 1 / (2473 / 1000 - sr e R0 x)
    have k3 : 67/100≤ sr e R3 x := by linarith only [h0,t03 h x]
    have v3 (k) : FF f3 e R3 k x=0 ∧ DD f3 d3 e R3 k x=0 := by simp [FF,DD,z3 _ k3]
    have u3 := div_le_div_of_nonneg_left (by norm_num : (0:ℝ)≤1) (by linarith only [h0]) (t03 h x)
    --> u3 : 1 / sr e R3 x ≤ 1 / (129 / 50 - sr e R0 x)
    simp only [v1,v2,v3,add_zero,zero_add]
    --> ⊢ … ≤ (∑ x_1, (DD f0 d0 e R0 x_1 x - FF f0 e R0 x_1 x ^ 2)) / 2
    linarith 
  --> h0 : 9 / 5 ≤ sr e R0 x
  rcases le_total (sr e R1 x) (66/25) with h1|h1
  --> h1 : sr e R1 x ≤ 66 / 25
  · have A := i1 _ (sp h _ x) h1
    --> A : 0 ≤ (d1 (sr e R1 x) + 2 * f1 (sr e R1 x) / sr e R1 x - f1 (sr e R1 x) ^ 2) / 2 - 3 / sr e R1 x - 1403 / 1000 / (1473 / 250 - sr e R1 x) - 1 / (1673 / 200 - sr e R1 x) - 1 / (414 / 125 - sr e R1 x) - -1051 / 200
    have B := one _ _ h R1 x m1
    --> B : d1 (sr e R1 x) + 2 * f1 (sr e R1 x) / sr e R1 x - f1 (sr e R1 x) ^ 2 ≤ ∑ k, (DD f1 d1 e R1 k x - FF f1 e R1 k x ^ 2)
    have k0 : 9/5≤ sr e R0 x := by linarith only [h1,t10 h x]
    have v0 (k) : FF f0 e R0 k x=0 ∧ DD f0 d0 e R0 k x=0 := by simp [FF,DD,z0 _ k0]
    have u0 := div_le_div_of_nonneg_left (by norm_num : (0:ℝ)≤1403/1000) (by linarith only [h1]) (t10 h x)
    --> u0 : 1403 / 1000 / sr e R0 x ≤ 1403 / 1000 / (1473 / 250 - sr e R1 x)
    have k2 : 67/100≤ sr e R2 x := by linarith only [h1,t12 h x]
    have v2 (k) : FF f2 e R2 k x=0 ∧ DD f2 d2 e R2 k x=0 := by simp [FF,DD,z2 _ k2]
    have u2 := div_le_div_of_nonneg_left (by norm_num : (0:ℝ)≤1) (by linarith only [h1]) (t12 h x)
    --> u2 : 1 / sr e R2 x ≤ 1 / (1673 / 200 - sr e R1 x)
    have k3 : 67/100≤ sr e R3 x := by linarith only [h1,t13 h x]
    have v3 (k) : FF f3 e R3 k x=0 ∧ DD f3 d3 e R3 k x=0 := by simp [FF,DD,z3 _ k3]
    have u3 := div_le_div_of_nonneg_left (by norm_num : (0:ℝ)≤1) (by linarith only [h1]) (t13 h x)
    --> u3 : 1 / sr e R3 x ≤ 1 / (414 / 125 - sr e R1 x)
    simp only [v0,v2,v3,add_zero,zero_add]
    --> ⊢ … ≤ (∑ x_1, (DD f1 d1 e R1 x_1 x - FF f1 e R1 x_1 x ^ 2)) / 2
    linarith [wo _ k0]
  --> h1 : 66 / 25 ≤ sr e R1 x
  rcases le_total (sr e R2 x) (67/100) with h2|h2
  --> h2 : sr e R2 x ≤ 67 / 100
  · have A := i2 _ (sp h _ x) h2
    --> A : 0 ≤ (d2 (sr e R2 x) + 2 * f2 (sr e R2 x) / sr e R2 x - f2 (sr e R2 x) ^ 2) / 2 - 1 / sr e R2 x - 1403 / 1000 / (2473 / 1000 - sr e R2 x) - 3 / (1673 / 200 - sr e R2 x) - 1 / (5053 / 1000 - sr e R2 x) - -1051 / 200
    have B := one _ _ h R2 x m2
    --> B : d2 (sr e R2 x) + 2 * f2 (sr e R2 x) / sr e R2 x - f2 (sr e R2 x) ^ 2 ≤ ∑ k, (DD f2 d2 e R2 k x - FF f2 e R2 k x ^ 2)
    have k0 : 9/5≤ sr e R0 x := by linarith only [h2,t20 h x]
    have v0 (k) : FF f0 e R0 k x=0 ∧ DD f0 d0 e R0 k x=0 := by simp [FF,DD,z0 _ k0]
    have u0 := div_le_div_of_nonneg_left (by norm_num : (0:ℝ)≤1403/1000) (by linarith only [h2]) (t20 h x)
    --> u0 : 1403 / 1000 / sr e R0 x ≤ 1403 / 1000 / (2473 / 1000 - sr e R2 x)
    have k1 : 66/25≤ sr e R1 x := by linarith only [h2,t21 h x]
    have v1 (k) : FF f1 e R1 k x=0 ∧ DD f1 d1 e R1 k x=0 := by simp [FF,DD,z1 _ k1]
    have u1 := div_le_div_of_nonneg_left (by norm_num : (0:ℝ)≤3) (by linarith only [h2]) (t21 h x)
    --> u1 : 3 / sr e R1 x ≤ 3 / (1673 / 200 - sr e R2 x)
    have k3 : 67/100≤ sr e R3 x := by linarith only [h2,t23 h x]
    have v3 (k) : FF f3 e R3 k x=0 ∧ DD f3 d3 e R3 k x=0 := by simp [FF,DD,z3 _ k3]
    have u3 := div_le_div_of_nonneg_left (by norm_num : (0:ℝ)≤1) (by linarith only [h2]) (t23 h x)
    --> u3 : 1 / sr e R3 x ≤ 1 / (5053 / 1000 - sr e R2 x)
    simp only [v0,v1,v3,add_zero,zero_add]
    --> ⊢ … ≤ (∑ x_1, (DD f2 d2 e R2 x_1 x - FF f2 e R2 x_1 x ^ 2)) / 2
    linarith [wo _ k0]
  --> h2 : 67 / 100 ≤ sr e R2 x
  rcases le_total (sr e R3 x) (67/100) with h3|h3
  --> h3 : sr e R3 x ≤ 67 / 100
  · have A := i3 _ (sp h _ x) h3
    --> A : 0 ≤ (d3 (sr e R3 x) + 2 * f3 (sr e R3 x) / sr e R3 x - f3 (sr e R3 x) ^ 2) / 2 - 1 / sr e R3 x - 1403 / 1000 / (129 / 50 - sr e R3 x) - 3 / (414 / 125 - sr e R3 x) - 1 / (5053 / 1000 - sr e R3 x) - -1051 / 200
    have B := one _ _ h R3 x m3
    --> B : d3 (sr e R3 x) + 2 * f3 (sr e R3 x) / sr e R3 x - f3 (sr e R3 x) ^ 2 ≤ ∑ k, (DD f3 d3 e R3 k x - FF f3 e R3 k x ^ 2)
    have k0 : 9/5≤ sr e R0 x := by linarith only [h3,t30 h x]
    have v0 (k) : FF f0 e R0 k x=0 ∧ DD f0 d0 e R0 k x=0 := by simp [FF,DD,z0 _ k0]
    have u0 := div_le_div_of_nonneg_left (by norm_num : (0:ℝ)≤1403/1000) (by linarith only [h3]) (t30 h x)
    --> u0 : 1403 / 1000 / sr e R0 x ≤ 1403 / 1000 / (129 / 50 - sr e R3 x)
    have k1 : 66/25≤ sr e R1 x := by linarith only [h3,t31 h x]
    have v1 (k) : FF f1 e R1 k x=0 ∧ DD f1 d1 e R1 k x=0 := by simp [FF,DD,z1 _ k1]
    have u1 := div_le_div_of_nonneg_left (by norm_num : (0:ℝ)≤3) (by linarith only [h3]) (t31 h x)
    --> u1 : 3 / sr e R1 x ≤ 3 / (414 / 125 - sr e R3 x)
    have k2 : 67/100≤ sr e R2 x := by linarith only [h3,t32 h x]
    have v2 (k) : FF f2 e R2 k x=0 ∧ DD f2 d2 e R2 k x=0 := by simp [FF,DD,z2 _ k2]
    have u2 := div_le_div_of_nonneg_left (by norm_num : (0:ℝ)≤1) (by linarith only [h3]) (t32 h x)
    --> u2 : 1 / sr e R2 x ≤ 1 / (5053 / 1000 - sr e R3 x)
    simp only [v0,v1,v2,add_zero,zero_add]
    --> ⊢ … ≤ (∑ x_1, (DD f3 d3 e R3 x_1 x - FF f3 e R3 x_1 x ^ 2)) / 2
    linarith [wo _ k0]
  --> h3 : 67 / 100 ≤ sr e R3 x
  simp only [FF,DD,z0 _ h0,z1 _ h1,z2 _ h2,z3 _ h3,zero_div,mul_zero,zero_mul,sub_self,add_zero,sq,Finset.sum_const_zero]
  --> ⊢ -1051 / 200 + (4 / sr e R0 x + 3 / sr e R1 x + 1 / sr e R2 x + 1 / sr e R3 x) - W (sr e R0 x) ≤ 0
  linarith [wo _ h0,div_le_div_of_nonneg_left (by norm_num : (0:ℝ)≤1403/1000) (by norm_num) h0,div_le_div_of_nonneg_left (by norm_num : (0:ℝ)≤3) (by norm_num) h1,div_le_div_of_nonneg_left (by norm_num : (0:ℝ)≤1) (by norm_num) h2,div_le_div_of_nonneg_left (by norm_num : (0:ℝ)≤1) (by norm_num) h3]
abbrev X := Fin 8→Space
instance : (volume:Measure X).IsAddHaarMeasure := Measure.pi.isAddHaarMeasure _
lemma nr : nuclearRepulsion nuclei=406087149268608625/60911373090502578 := by
  change nuclearRepulsion [(4,R0),(3,R1),(1,R2),(1,R3)]=_
  --> ⊢ nuclearRepulsion [(4, R0), (3, R1), (1, R2), (1, R3)] = 406087149268608625 / 60911373090502578
  norm_num [nuclearRepulsion,r01,r02,r03,r12,r13,r23]
def EE (x:X) := ∑ i,∑ j∈Finset.Iio i,1/‖x i-x j‖
lemma pot (x:X) : states.potential x=EE x-∑ i,U 0 (x i)+406087149268608625/60911373090502578 := by
  change coulomb [(4,R0),(3,R1),(1,R2),(1,R3)] x+nuclearRepulsion nuclei=_
  --> ⊢ coulomb [(4, R0), (3, R1), (1, R2), (1, R3)] x + nuclearRepulsion nuclei = …
  simp [nr,coulomb,EE,U,sr,add_assoc]
lemma pair (v:Fin 8→ℝ) : ∑ i,(22/5*v i-v i^2/2)-242/25≤∑ i,∑ j∈Finset.Iio i,v i*v j := by
  simp only [←Finset.filter_gt_eq_Iio,Finset.sum_filter,Fin.sum_univ_eight]
  simp
  have := sq_nonneg (∑ i,v i-22/5)
  --> this : 0 ≤ (∑ i, v i - 22 / 5) ^ 2  ⊢ (long)
  rw [Fin.sum_univ_eight] at this; /-> this : 0 ≤ (v 0 + v 1 + v 2 + v 3 + v 4 + v 5 + v 6 + v 7 - 22 / 5) ^ 2  ⊢ (long) -/ linarith
def LB : ℝ := -68606226674304617729/1522784327262564450
def VE (e:ℝ) (x:X) := (∑ i,∑ j∈Finset.Iio i,g (sr e R0 (x i))*g (sr e R0 (x j)))
lemma pw {e:ℝ} (h:0<e) (x:X) (n:∀ i j,i≠j→x i≠x j) : LB≤(∑ i,∑ k,(DT e k (x i)-FT e k (x i)^2))/2+states.potential x+∑ i,(U 0 (x i)-U e (x i)) := by
  have a := Finset.sum_le_sum (s:=.univ) fun i _=>loc h (x i)
  --> a : ∑ i, (-1051 / 200 + U e (x i) - W (sr e R0 (x i))) ≤ ∑ i, (∑ k, (DT e k (x i) - FT e k (x i) ^ 2)) / 2
  have b := pair fun i=>g (sr e R0 (x i))
  --> b : ∑ i, (22 / 5 * g (sr e R0 (x i)) - g (sr e R0 (x i)) ^ 2 / 2) - 242 / 25 ≤ ∑ i, ∑ j < i, g (sr e R0 (x i)) * g (sr e R0 (x j))
  have c : VE e x≤EE x := by
    refine Finset.sum_le_sum fun i _=>Finset.sum_le_sum fun j hj=>?_
    --> i : Fin 8;  x✝ : i ∈ Finset.univ;  j : Fin 8;  hj : j ∈ Finset.Iio i
    --> ⊢ g (sr e R0 (x i)) * g (sr e R0 (x j)) ≤ 1 / ‖x i - x j‖
    have p := sp h R0 (x i)
    --> p : 0 < sr e R0 (x i)
    have q := sp h R0 (x j)
    --> q : 0 < sr e R0 (x j)
    refine ((le_div_iff₀ (add_pos p q)).2 (gg _ _ p q)).trans ?_
    --> ⊢ 1 / (sr e R0 (x i) + sr e R0 (x j)) ≤ 1 / ‖x i - x j‖
    rw [←dist_eq_norm]
    --> ⊢ 1 / (sr e R0 (x i) + sr e R0 (x j)) ≤ 1 / dist (x i) (x j)
    apply one_div_le_one_div_of_le (dist_pos.2 (n i j (Finset.mem_Iio.1 hj).ne'))
    --> ⊢ dist (x i) (x j) ≤ sr e R0 (x i) + sr e R0 (x j)
    linarith [dist_triangle_right (x i) (x j) R0,sl h R0 (x i),sl h R0 (x j)]
  have d := b.trans c
  --> d : ∑ i, (22 / 5 * g (sr e R0 (x i)) - g (sr e R0 (x i)) ^ 2 / 2) - 242 / 25 ≤ EE x
  rw [pot]
  --> ⊢ LB ≤ … + (EE x - ∑ i, U 0 (x i) + 406087149268608625 / 60911373090502578) + ∑ i, (U 0 (x i) - U e (x i))
  simp only [Fin.sum_univ_eight,W,LB] at a d ⊢
  linarith only [a,d]
def PP (z q:Fin 8→ℝ) := ((1)*q 0*((z 2-z 1)*(z 3-z 1)*(z 4-z 1)*(z 3-z 2)*(z 4-z 2)*(z 4-z 3))+(-1)*q 1*((z 2-z 0)*(z 3-z 0)*(z 4-z 0)*(z 3-z 2)*(z 4-z 2)*(z 4-z 3))+(1)*q 2*((z 1-z 0)*(z 3-z 0)*(z 4-z 0)*(z 3-z 1)*(z 4-z 1)*(z 4-z 3))+(-1)*q 3*((z 1-z 0)*(z 2-z 0)*(z 4-z 0)*(z 2-z 1)*(z 4-z 1)*(z 4-z 2))+(1)*q 4*((z 1-z 0)*(z 2-z 0)*(z 3-z 0)*(z 2-z 1)*(z 3-z 1)*(z 3-z 2)))*((z 6-z 5)*(z 7-z 5)*(z 7-z 6))
def PA (z0 z1 z2 z3 z4 q0 q1 q2 q3 q4:ℝ) := (1)*q0*((z2-z1)*(z3-z1)*(z4-z1)*(z3-z2)*(z4-z2)*(z4-z3))+(-1)*q1*((z2-z0)*(z3-z0)*(z4-z0)*(z3-z2)*(z4-z2)*(z4-z3))+(1)*q2*((z1-z0)*(z3-z0)*(z4-z0)*(z3-z1)*(z4-z1)*(z4-z3))+(-1)*q3*((z1-z0)*(z2-z0)*(z4-z0)*(z2-z1)*(z4-z1)*(z4-z2))+(1)*q4*((z1-z0)*(z2-z0)*(z3-z0)*(z2-z1)*(z3-z1)*(z3-z2))
def PB (z5 z6 z7:ℝ) := (z6-z5)*(z7-z5)*(z7-z6)
lemma pp (z q) : PP z q=PA (z 0) (z 1) (z 2) (z 3) (z 4) (q 0) (q 1) (q 2) (q 3) (q 4)*PB (z 5) (z 6) (z 7) := rfl
lemma fk (z0 z1 z2 z3 z4 z5 q0 q1 q2 q3 q4 q5 a b:ℝ) : PA z0 z1 z2 z3 z4 q0 q1 q2 q3 q4*((z5-a)*(z5-b))=PA z5 z1 z2 z3 z4 q5 q1 q2 q3 q4*((z0-a)*(z0-b))+PA z0 z5 z2 z3 z4 q0 q5 q2 q3 q4*((z1-a)*(z1-b))+PA z0 z1 z5 z3 z4 q0 q1 q5 q3 q4*((z2-a)*(z2-b))+PA z0 z1 z2 z5 z4 q0 q1 q2 q5 q4*((z3-a)*(z3-b))+PA z0 z1 z2 z3 z5 q0 q1 q2 q3 q5*((z4-a)*(z4-b)) := by unfold PA; ring
lemma n1 {a b c:ℝ} (h:a= -b) : a*c= -(b*c) := by simp [h]
lemma n2 {a b c:ℝ} (h:a= -b) : c*a= -(c*b) := by simp [h]
open Filter Topology
lemma ic {p f:X→ℝ} (s:HasCompactSupport p) (c:Continuous f) (h:∀ x,p x=0→f x=0) : Integrable f :=
  c.integrable_of_hasCompactSupport (s.mono fun x a b=>a (h x b))
lemma ik {p} (h:states.IsState p) (v:X) : Integrable fun x=>fderiv ℝ p x v^2 := by
  have := h.1.continuous_fderiv (by simp)
  --> this : Continuous (fderiv ℝ p)
  exact ic (h.2.1.fderiv_apply ℝ v) (by fun_prop) (by simp)
lemma iK {p} (h:states.IsState p) : Integrable (kinetic states.mass p) :=
  integrable_finset_sum _ fun i _=>integrable_finset_sum _ fun k _=>(ik h _).div_const _
def NN (f:X→ℝ) := Integrable f ∧ 0≤∫ x,f x
lemma ns {n} {f:Fin n→X→ℝ} (h:∀ i,NN (f i)) : NN fun x=>∑ i,f i x :=
  ⟨integrable_finset_sum _ fun i _=>(h i).1,by rw [integral_finset_sum _ fun i _=>(h i).1]; /-> ⊢ 0 ≤ ∑ i, ∫ (a : X), f i a -/ exact Finset.sum_nonneg fun i _=>(h i).2⟩
lemma ibp {p k F D} (h:states.IsState p) (G:Good k F D) (i:Fin 8) : NN fun x=>fderiv ℝ p x (Pi.single i (EuclideanSpace.single k 1))^2-(D (x i)-F (x i)^2)*p x^2 := by
  obtain ⟨a,b,d⟩ := G
  --> a : Continuous F;  b : Continuous D
  --> d : ∀ (x : Space), HasDerivAt (fun t => F (x + t • EuclideanSpace.single k 1)) (D x) 0
  set v:X := Pi.single i (EuclideanSpace.single k 1)
  --> ⊢ NN fun x => (fderiv ℝ p x) v ^ 2 - (D (x i) - F (x i) ^ 2) * p x ^ 2
  have c := h.1.continuous
  --> c : Continuous p
  have c' := h.1.continuous_fderiv (by simp)
  --> c' : Continuous (fderiv ℝ p)
  have A : Integrable fun x:X=>D (x i)*p x^2 := ic h.2.1 (by fun_prop) (by simp +contextual)
  have B : Integrable fun x:X=>F (x i)*(2*p x*fderiv ℝ p x v) := ic h.2.1 (by fun_prop) (by simp +contextual)
  have C : Integrable fun x:X=>F (x i)*p x^2 := ic h.2.1 (by fun_prop) (by simp +contextual)
  have E : Integrable fun x:X=>(D (x i)-F (x i)^2)*p x^2 := ic h.2.1 (by fun_prop) (by simp +contextual)
  have e := integral_bilinear_hasLineDerivAt_right_eq_neg_left_of_integrable (μ:=volume) (B:=ContinuousLinearMap.mul ℝ ℝ) (f:=fun x:X=>F (x i)) (f':=fun x=>D (x i)) (g:=fun x=>p x^2) (g':=fun x=>2*p x*fderiv ℝ p x v) (v:=v) A B C
    (by intro x _; /-> x : X;  a✝ : x ∈ tsupport fun x => p x ^ 2  ⊢ HasLineDerivAt ℝ (fun x => F (x i)) (D (x i)) x v -/ simpa [HasLineDerivAt,v] using d (x i))
    (by intro x _; /-> x : X;  a✝ : x ∈ tsupport fun x => F (x i)  ⊢ HasLineDerivAt ℝ (fun x => p x ^ 2) (2 * p x * (fderiv ℝ p x) v) x v -/ exact (HasDerivAt.fun_pow ((h.1.differentiable (by simp) x).hasFDerivAt.hasLineDerivAt v) 2).congr_deriv (by simp))
  --> e : ∫ (x : X), ((ContinuousLinearMap.mul ℝ ℝ) (F (x i))) (2 * p x * (fderiv ℝ p x) v) = -∫ (x : X), ((ContinuousLinearMap.mul ℝ ℝ) (D (x i))) (p x ^ 2)
  simp only [ContinuousLinearMap.mul_apply'] at e
  --> e : ∫ (x : X), F (x i) * (2 * p x * (fderiv ℝ p x) v) = -∫ (x : X), D (x i) * p x ^ 2
  refine ⟨(ik h v).sub E,le_trans ?_ (integral_mono (A.neg.sub B) ((ik h v).sub E) fun x=>?_)⟩
  --> ⊢ 0 ≤ ∫ (x : X), ((-fun x => D (x i) * p x ^ 2) - fun x => F (x i) * (2 * p x * (fderiv ℝ p x) v)) x
  · rw [integral_sub' A.neg B,integral_neg',e]; /-> ⊢ 0 ≤ (-∫ (a : X), D (a i) * p a ^ 2) - -∫ (x : X), D (x i) * p x ^ 2 -/ simp
  --> x : X  ⊢ ((-fun x => D (x i) * p x ^ 2) - fun x => F (x i) * (2 * p x * (fderiv ℝ p x) v)) x ≤ …
  · simp only [Pi.sub_apply,Pi.neg_apply]; /-> ⊢ -(D (x i) * p x ^ 2) - … ≤ … -/ nlinarith [sq_nonneg (fderiv ℝ p x v+F (x i)*p x)]
lemma nul (L:X→ₗ[ℝ]Space) (h:∃ x,L x≠0) : ∀ᵐ x:X,L x≠0 := by
  obtain ⟨x,h⟩ := h
  --> x : X;  h : L x ≠ 0
  exact measure_eq_zero_iff_ae_notMem.1 (Measure.addHaar_submodule volume (LinearMap.ker L) fun e=>h (by simp [LinearMap.ker_eq_top.1 e]))
lemma ir {p} (h:states.IsState p) (i:Fin 8) (R:Space) : Integrable fun x:X=>‖x i-R‖⁻¹*p x^2 := by
  have a : LocallyIntegrable (fun x:Space=>‖x‖⁻¹) volume := by
    apply locallyIntegrable_of_norm_le_rpow (C:=1) (α:=1)
    --> ⊢ 1 < ↑(Module.finrank ℝ Space)
    all_goals first | exact (by fun_prop : Measurable fun x:Space=>‖x‖⁻¹).aestronglyMeasurable | simp [Real.rpow_neg_one]
  obtain ⟨r,r0,hr⟩ := h.2.1.isBounded.subset_closedBall_lt 0 (fun _=>R)
  --> r : ℝ;  r0 : 0 < r;  hr : tsupport p ⊆ Metric.closedBall (fun x => R) r
  have b : IntegrableOn (fun x:Space=>‖x-R‖⁻¹) (Metric.closedBall R r) := by
    rw [←integrable_indicator_iff measurableSet_closedBall]
    --> ⊢ Integrable ((Metric.closedBall R r).indicator fun x => ‖x - R‖⁻¹) volume
    refine (((a.integrableOn_isCompact (isCompact_closedBall 0 r)).integrable_indicator measurableSet_closedBall).comp_sub_right R).congr (.of_forall fun x=>?_)
    --> x : Space
    --> ⊢ (fun t => (Metric.closedBall 0 r).indicator (fun x => ‖x‖⁻¹) (t - R)) x = (Metric.closedBall R r).indicator (fun x => ‖x - R‖⁻¹) x
    simp [Set.indicator,dist_eq_norm]
  have : IsFiniteMeasure (volume.restrict (Metric.closedBall R r)) := isFiniteMeasure_restrict.2 measure_closedBall_lt_top.ne
  have c : IntegrableOn (fun x:X=>‖x i-R‖⁻¹) (Metric.closedBall (fun _=>R) r) := by
    rw [IntegrableOn,closedBall_pi _ r0.le,volume_pi,Measure.restrict_pi_pi]
    --> ⊢ Integrable (fun x => ‖x i - R‖⁻¹) (Measure.pi fun i => volume.restrict (Metric.closedBall R r))
    exact integrable_comp_eval (μ:=fun _:Fin 8=>volume.restrict (Metric.closedBall R r)) (i:=i) b
  --> c : IntegrableOn (fun x => ‖x i - R‖⁻¹) (Metric.closedBall (fun x => R) r) volume
  refine ((c.mono_set hr).mul_continuousOn (h.1.continuous.pow 2).continuousOn h.2.1).integrable_of_forall_notMem_eq_zero fun x n=>?_
  --> x : X;  n : x ∉ tsupport p  ⊢ ‖x i - R‖⁻¹ * (p ^ 2) x = 0
  simp [image_eq_zero_of_notMem_tsupport n]
def Sm (f:ℝ→X→ℝ) := (∀ e,0<e→Integrable (f e)) ∧ Tendsto (fun e=>∫ x,f e x) (𝓝[>] 0) (𝓝 0)
lemma Sm.add {f g} (a:Sm f) (b:Sm g) : Sm (f+g) := by
  refine ⟨fun e h=>(a.1 e h).add (b.1 e h),?_⟩
  --> ⊢ Tendsto (fun e => ∫ (x : X), (f + g) e x) (𝓝[>] 0) (𝓝 0)
  have := a.2.add b.2
  --> this : Tendsto (fun x => (∫ (x_1 : X), f x x_1) + ∫ (x_1 : X), g x x_1) (𝓝[>] 0) (𝓝 (0 + 0))
  rw [add_zero] at this
  --> this : Tendsto (fun x => (∫ (x_1 : X), f x x_1) + ∫ (x_1 : X), g x x_1) (𝓝[>] 0) (𝓝 0)
  exact this.congr' (eventually_nhdsWithin_of_forall fun e h=>(integral_add (a.1 e h) (b.1 e h)).symm)
lemma sm {p} (h:states.IsState p) (i:Fin 8) (R:Space) (z:ℝ) : Sm fun e x=>z*((‖x i-R‖⁻¹-(sr e R (x i))⁻¹)*p x^2) := by
  have c := h.1.continuous
  --> c : Continuous p
  obtain ⟨w,hw⟩ := exists_ne (0:Space)
  --> w : Space;  hw : w ≠ 0
  have n : ∀ᵐ x:X,x i-R≠0 := (measurePreserving_sub_right volume (fun _=>R:X)).quasiMeasurePreserving.ae (nul (LinearMap.proj i) ⟨fun _=>w,hw⟩)
  let f := fun e (x:X)=>(‖x i-R‖⁻¹-(sr e R (x i))⁻¹)*p x^2
  have m (e) : AEStronglyMeasurable (f e) volume := Measurable.aestronglyMeasurable (by unfold f sr; /-> e : ℝ  ⊢ Measurable fun x => (‖x i - R‖⁻¹ - (√(‖x i - R‖ ^ 2 + e))⁻¹) * p x ^ 2 -/ fun_prop)
  have b (e:ℝ) (k:0<e) : ∀ᵐ x:X,‖f e x‖≤‖x i-R‖⁻¹*p x^2 := by
    filter_upwards [n] with x n
    --> x : X;  n : x i - R ≠ 0
    have u := sub_nonneg.2 (inv_anti₀ (norm_pos_iff.2 n) (dist_eq_norm (x i) R ▸ sl k R (x i)))
    --> u : 0 ≤ ‖x i - R‖⁻¹ - (sr e R (x i))⁻¹
    rw [Real.norm_of_nonneg (mul_nonneg u (sq_nonneg _))]
    --> ⊢ (‖x i - R‖⁻¹ - (sr e R (x i))⁻¹) * p x ^ 2 ≤ ‖x i - R‖⁻¹ * p x ^ 2
    nlinarith [inv_pos.2 (sp k R (x i)),sq_nonneg (p x)]
  refine ⟨fun e k=>((ir h i R).mono' (m e) (b e k)).const_mul z,?_⟩
  --> ⊢ Tendsto (fun e => ∫ (x : X), (fun e x => z * ((‖x i - R‖⁻¹ - (sr e R (x i))⁻¹) * p x ^ 2)) e x) (𝓝[>] 0) (𝓝 0)
  have := tendsto_integral_filter_of_dominated_convergence (l:=𝓝[>] (0:ℝ)) (f:=f 0) _ (.of_forall m) (eventually_nhdsWithin_of_forall b) (ir h i R) (by
    --> ⊢ ∀ᵐ (a : X), Tendsto (fun n => f n a) (𝓝[>] 0) (𝓝 (f 0 a))
    filter_upwards [n] with x n
    --> x : X;  n : x i - R ≠ 0  ⊢ Tendsto (fun n => f n x) (𝓝[>] 0) (𝓝 (f 0 x))
    have : ContinuousAt (fun e=>f e x) 0 := by unfold f sr; /-> ⊢ ContinuousAt (fun e => (‖x i - R‖⁻¹ - (√(‖x i - R‖ ^ 2 + e))⁻¹) * p x ^ 2) 0 -/ fun_prop (disch:=simpa using n)
    exact this.tendsto.mono_left nhdsWithin_le_nhds)
  --> this : Tendsto (fun n => ∫ (a : X), f n a ∂volume) (𝓝[>] 0) (𝓝 (∫ (a : X), f 0 a ∂volume))
  simpa [f,sr,integral_const_mul] using this.const_mul z
lemma i2' {p} (h:states.IsState p) : Integrable fun x=>p x^2 := integrable_of_integral_eq_one h.2.2.2
lemma lower (p) (h:states.IsState p) : LB≤ states.energy p := by
  by_cases I : Integrable fun x=>kinetic states.mass p x+states.potential x*p x^2
  swap
  --> I : ¬Integrable (fun x => kinetic states.mass p x + states.potential x * p x ^ 2) volume
  · rw [Particles.energy,integral_undef I]; /-> ⊢ LB ≤ 0 -/ norm_num [LB]
  --> I : Integrable (fun x => kinetic states.mass p x + states.potential x * p x ^ 2) volume
  let f := fun (i:Fin 8) e (x:X)=>(U 0 (x i)-U e (x i))*p x^2
  have S : Sm (∑ i,f i) := by
    refine Finset.sum_induction _ Sm (fun _ _=>Sm.add) (by simp [Sm]) fun i _=>?_
    --> i : Fin 8;  x✝ : i ∈ Finset.univ  ⊢ Sm (f i)
    convert (((sm h i R0 4).add (sm h i R1 3)).add (sm h i R2 1)).add (sm h i R3 1) using 1
    --> ⊢ f i = (((fun e x => 4 * ((‖x i - R0‖⁻¹ - (sr e R0 (x i))⁻¹) * p x ^ 2)) + fun e x => 3 * ((‖x i - R1‖⁻¹ - (sr e R1 (x i))⁻¹) * p x ^ 2)) + fun e x => 1 * ((‖x i - R2‖⁻¹ - (sr e R2 (x i))⁻¹) * p x ^ 2)) + fun e x => 1 * ((‖x i - R3‖⁻¹ - (sr e R3 (x i))⁻¹) * p x ^ 2)
    ext e x; simp [f,U,sr]; ring
  have n : ∀ᵐ x:X,∀ i j,i≠j→x i≠x j := by
    simp only [ae_all_iff]; intro i j k
    --> i j : Fin 8;  k : i ≠ j  ⊢ ∀ᵐ (a : X), a i ≠ a j
    obtain ⟨w,hw⟩ := exists_ne (0:Space)
    --> w : Space;  hw : w ≠ 0
    exact (nul ((LinearMap.proj i:X→ₗ[ℝ]Space)-LinearMap.proj j) ⟨Pi.single i w,by simp [k.symm,hw]⟩).mono fun x a=>sub_ne_zero.1 a
  have T := S.2.const_add (states.energy p)
  --> T : Tendsto (fun x => states.energy p + ∫ (x_1 : X), (∑ i, f i) x x_1) (𝓝[>] 0) (𝓝 (states.energy p + 0))
  rw [add_zero] at T
  --> T : Tendsto (fun x => states.energy p + ∫ (x_1 : X), (∑ i, f i) x x_1) (𝓝[>] 0) (𝓝 (states.energy p))
  refine ge_of_tendsto T (eventually_nhdsWithin_of_forall fun e (k:0<e)=>?_)
  --> e : ℝ;  k : 0 < e  ⊢ LB ≤ states.energy p + ∫ (x : X), (∑ i, f i) e x
  have N := ns fun i=>ns fun j=>ibp h (GT k j) i
  --> N : NN fun x => ∑ i, ∑ i_1, ((fderiv ℝ p x) (Pi.single i (EuclideanSpace.single i_1 1)) ^ 2 - (DT e i_1 (x i) - FT e i_1 (x i) ^ 2) * p x ^ 2)
  have A := (i2' h).const_mul LB
  --> A : Integrable (fun x => LB * p x ^ 2) volume
  have B := N.1.div_const 2
  --> B : Integrable (fun x => (∑ i, ∑ i_1, ((fderiv ℝ p x) (Pi.single i (EuclideanSpace.single i_1 1)) ^ 2 - (DT e i_1 (x i) - FT e i_1 (x i) ^ 2) * p x ^ 2)) / 2) volume
  have M := integral_mono_ae (A.add B) (I.add (S.1 e k)) (by
    --> ⊢ ((fun x => LB * p x ^ 2) + fun x => (∑ i, ∑ i_1, ((fderiv ℝ p x) (Pi.single i (EuclideanSpace.single i_1 1)) ^ 2 - (DT e i_1 (x i) - FT e i_1 (x i) ^ 2) * p x ^ 2)) / 2) ≤ᵐ[volume] (fun x => kinetic states.mass p x + states.potential x * p x ^ 2) + (∑ i, f i) e
    filter_upwards [n] with x n
    --> x : Fin 8 → Space;  n : ∀ (i j : Fin 8), i ≠ j → x i ≠ x j  ⊢ … x ≤ (… + (∑ i, f i) e) x
    have := mul_le_mul_of_nonneg_right (pw k x n) (sq_nonneg (p x))
    --> this : LB * p x ^ 2 ≤ ((∑ i, ∑ k, (DT e k (x i) - FT e k (x i) ^ 2)) / 2 + states.potential x + ∑ i, (U 0 (x i) - U e (x i))) * p x ^ 2
    have m (i) : states.mass i=1 := rfl
    simp only [Pi.add_apply,kinetic,m,f,Fin.sum_univ_eight,Fin.sum_univ_three] at this ⊢
    linarith only [this])
  --> M : ∫ (x : Fin 8 → Space), ((fun x => LB * p x ^ 2) + fun x => (∑ i, ∑ i_1, ((fderiv ℝ p x) (Pi.single i (EuclideanSpace.single i_1 1)) ^ 2 - (DT e i_1 (x i) - FT e i_1 (x i) ^ 2) * p x ^ 2)) / 2) x ≤ ∫ (x : Fin 8 → Space), ((fun x => kinetic states.mass p x + states.potential x * p x ^ 2) + (∑ i, f i) e) x
  rw [integral_add' A B,integral_add' I (S.1 e k),integral_const_mul,integral_div,h.2.2.2] at M
  --> M : LB * 1 + (∫ (a : Fin 8 → Space), ∑ i, ∑ i_1, ((fderiv ℝ p a) … ^ 2 - (DT e i_1 (a i) - FT e i_1 (a i) ^ 2) * p a ^ 2)) / 2 ≤ (∫ (a : Fin 8 → Space), kinetic states.mass p a + states.potential a * p a ^ 2) + ∫ (a : Fin 8 → Space), (∑ i, f i) e a
  unfold Particles.energy; /-> ⊢ LB ≤ (∫ (x : Fin 8 → Space), kinetic states.mass p x + states.potential x * p x ^ 2) + ∫ (x : X), (∑ i, f i) e x -/ linarith [N.2]
def P (x:X) := PP (fun i=>x i 2) (fun i=>x i 0*x i 1)
lemma pa : Pauli 5 P := by
  intro i j n h x
  --> i j : Fin 8;  n : i ≠ j;  h : ↑i < 5 ↔ ↑j < 5;  x : Fin 8 → Space  ⊢ P (x ∘ ⇑(Equiv.swap i j)) = -P x
  wlog l : i<j generalizing i j
  --> this : ∀ (i j : Fin 8), i ≠ j → (↑i < 5 ↔ ↑j < 5) → i < j → P (x ∘ ⇑(Equiv.swap i j)) = -P x
  --> l : ¬i < j
  · rw [Equiv.swap_comm]; /-> ⊢ P (x ∘ ⇑(Equiv.swap j i)) = -P x -/ exact this j i n.symm h.symm (by omega)
  --> l : i < j
  fin_cases i <;> fin_cases j <;> first | exact absurd l (by decide) | exact absurd h (by decide) | (simp only [P,pp,Function.comp,Equiv.swap_apply_def,Fin.reduceFinMk,Fin.reduceEq,↓reduceIte]; (with_reducible first | apply n1 | apply n2); simp only [PA,PB]; ring)
lemma pu : PureSpin 5 P := by
  intro j h x
  --> j : Fin 8;  h : 5 ≤ ↑j;  x : Fin 8 → Space  ⊢ P x = ∑ i with ↑i < 5, P (x ∘ ⇑(Equiv.swap i j))
  rw [Finset.sum_filter,Fin.sum_univ_eight]
  --> ⊢ P x = (((((((if ↑0 < 5 then P (x ∘ ⇑(Equiv.swap 0 j)) else 0) + if ↑1 < 5 then P (x ∘ ⇑(Equiv.swap 1 j)) else 0) + if ↑2 < 5 then P (x ∘ ⇑(Equiv.swap 2 j)) else 0) + if ↑3 < 5 then P (x ∘ ⇑(Equiv.swap 3 j)) else 0) + if ↑4 < 5 then P (x ∘ ⇑(Equiv.swap 4 j)) else 0) + if ↑5 < 5 then P (x ∘ ⇑(Equiv.swap 5 j)) else 0) + if ↑6 < 5 then P (x ∘ ⇑(Equiv.swap 6 j)) else 0) + if ↑7 < 5 then P (x ∘ ⇑(Equiv.swap 7 j)) else 0
  fin_cases j
  --> h : 5 ≤ ↑((fun i => i) ⟨0, ⋯⟩)  ⊢ (long)
  iterate 5 exact absurd h (by decide)
  --> h : 5 ≤ ↑((fun i => i) ⟨5, ⋯⟩)  ⊢ (long)
  · simp [P,pp,PB,Equiv.swap_apply_def]; linear_combination (x 7 2-x 6 2)*fk (x 0 2) (x 1 2) (x 2 2) (x 3 2) (x 4 2) (x 5 2) (x 0 0*x 0 1) (x 1 0*x 1 1) (x 2 0*x 2 1) (x 3 0*x 3 1) (x 4 0*x 4 1) (x 5 0*x 5 1) (x 6 2) (x 7 2)
  --> h : 5 ≤ ↑((fun i => i) ⟨6, ⋯⟩)  ⊢ (long)
  · simp [P,pp,PB,Equiv.swap_apply_def]; linear_combination (x 5 2-x 7 2)*fk (x 0 2) (x 1 2) (x 2 2) (x 3 2) (x 4 2) (x 6 2) (x 0 0*x 0 1) (x 1 0*x 1 1) (x 2 0*x 2 1) (x 3 0*x 3 1) (x 4 0*x 4 1) (x 6 0*x 6 1) (x 7 2) (x 5 2)
  --> h : 5 ≤ ↑((fun i => i) ⟨7, ⋯⟩)  ⊢ (long)
  · simp [P,pp,PB,Equiv.swap_apply_def]; linear_combination (x 6 2-x 5 2)*fk (x 0 2) (x 1 2) (x 2 2) (x 3 2) (x 4 2) (x 7 2) (x 0 0*x 0 1) (x 1 0*x 1 1) (x 2 0*x 2 1) (x 3 0*x 3 1) (x 4 0*x 4 1) (x 7 0*x 7 1) (x 5 2) (x 6 2)
lemma ax : HasAxialMomentum 2 P := by
  intro t x
  --> t : ℝ;  x : Fin 8 → Space
  --> ⊢ P (rotateAboutZ t ∘ x) + P (rotateAboutZ (-t) ∘ x) = 2 * Real.cos (↑2 * t) * P x
  have l (z a b q:Fin 8→ℝ) (c:ℝ) (h:∀ i,a i=c*q i-b i) : PP z a+PP z b=c*PP z q := by
    simp only [PP,h]; ring
  refine l (fun i=>x i 2) _ _ _ _ fun i=>?_
  --> i : Fin 8
  --> ⊢ ((rotateAboutZ t ∘ x) i).ofLp 0 * ((rotateAboutZ t ∘ x) i).ofLp 1 = 2 * Real.cos (↑2 * t) * ((x i).ofLp 0 * (x i).ofLp 1) - ((rotateAboutZ (-t) ∘ x) i).ofLp 0 * ((rotateAboutZ (-t) ∘ x) i).ofLp 1
  simp [rotateAboutZ,Real.cos_two_mul']; /-> ⊢ (Real.cos t * (x i).ofLp 0 - Real.sin t * (x i).ofLp 1) * (Real.sin t * (x i).ofLp 0 + Real.cos t * (x i).ofLp 1) = 2 * (Real.cos t ^ 2 - Real.sin t ^ 2) * ((x i).ofLp 0 * (x i).ofLp 1) - (Real.cos t * (x i).ofLp 0 + Real.sin t * (x i).ofLp 1) * (-(Real.sin t * (x i).ofLp 0) + Real.cos t * (x i).ofLp 1) -/ ring
def bu (x:X) := expNegInvGlue (1000-∑ i,‖x i‖^2)
lemma al : states.Allowed fun x=>P x*bu x := by
  have a (x:X) (i j) : bu (x∘Equiv.swap i j)=bu x := by
    unfold bu; congr 2; /-> ⊢ ∑ i_1, ‖(x ∘ ⇑(Equiv.swap i j)) i_1‖ ^ 2 = ∑ i, ‖x i‖ ^ 2 -/ exact Equiv.sum_comp (Equiv.swap i j) fun i=>‖x i‖^2
  have b (x:X) (t) : bu (rotateAboutZ t∘x)=bu x := by
    unfold bu; congr 2; refine Finset.sum_congr rfl fun i _=>?_
    --> i : Fin 8;  x✝ : i ∈ Finset.univ  ⊢ ‖(rotateAboutZ t ∘ x) i‖ ^ 2 = ‖x i‖ ^ 2
    simp [EuclideanSpace.real_norm_sq_eq,Fin.sum_univ_three,rotateAboutZ]
    --> ⊢ (Real.cos t * (x i).ofLp 0 - Real.sin t * (x i).ofLp 1) ^ 2 + (Real.sin t * (x i).ofLp 0 + Real.cos t * (x i).ofLp 1) ^ 2 = (x i).ofLp 0 ^ 2 + (x i).ofLp 1 ^ 2
    linear_combination (x i 0^2+x i 1^2)*Real.sin_sq_add_cos_sq t
  refine ⟨fun i j n h x=>?_,fun j h x=>?_,fun t x=>?_⟩
  --> i j : Fin 8;  n : i ≠ j;  h : ↑i < 5 ↔ ↑j < 5;  x : Fin 8 → Space
  --> ⊢ (fun x => P x * bu x) (x ∘ ⇑(Equiv.swap i j)) = -(fun x => P x * bu x) x
  · simp only [a,pa i j n h x,neg_mul]
  --> j : Fin 8;  h : 5 ≤ ↑j;  x : Fin 8 → Space
  --> ⊢ (fun x => P x * bu x) x = ∑ i with ↑i < 5, (fun x => P x * bu x) (x ∘ ⇑(Equiv.swap i j))
  · simp only [a]; /-> ⊢ P x * bu x = ∑ x_1 with ↑x_1 < 5, P (x ∘ ⇑(Equiv.swap x_1 j)) * bu x -/ rw [←Finset.sum_mul,←pu j h x]
  --> t : ℝ;  x : Fin 8 → Space
  --> ⊢ (fun x => P x * bu x) (rotateAboutZ t ∘ x) + (fun x => P x * bu x) (rotateAboutZ (-t) ∘ x) = 2 * Real.cos (↑2 * t) * (fun x => P x * bu x) x
  · simp only [b]; /-> ⊢ P (rotateAboutZ t ∘ x) * bu x + P (rotateAboutZ (-t) ∘ x) * bu x = 2 * Real.cos (↑2 * t) * (P x * bu x) -/ linear_combination bu x*ax t x
lemma scale {p:X→ℝ} (a:ContDiff ℝ (⊤:ℕ∞) p) (s:HasCompactSupport p) (h:states.Allowed p) (c l:ℝ) (n:l≠0) (I:∫ x,(c*p (l•x))^2=1) : states.IsState fun x=>c*p (l•x) := by
  refine ⟨by fun_prop,(s.comp_smul n).mul_left,⟨fun i j n k x=>?_,fun j k x=>?_,fun t x=>?_⟩,I⟩
  --> i j : Fin 8;  n : i ≠ j;  k : ↑i < 5 ↔ ↑j < 5;  x : Fin 8 → Space
  --> ⊢ (fun x => c * p (l • x)) (x ∘ ⇑(Equiv.swap i j)) = -(fun x => c * p (l • x)) x
  · exact (congrArg (c*·) (h.1 i j n k (l•x))).trans (mul_neg _ _)
  --> j : Fin 8;  k : 5 ≤ ↑j;  x : Fin 8 → Space
  --> ⊢ (fun x => c * p (l • x)) x = ∑ i with ↑i < 5, (fun x => c * p (l • x)) (x ∘ ⇑(Equiv.swap i j))
  · exact (congrArg (c*·) (h.2.1 j k (l•x))).trans (Finset.mul_sum _ _ _)
  --> t : ℝ;  x : Fin 8 → Space
  --> ⊢ (fun x => c * p (l • x)) (rotateAboutZ t ∘ x) + (fun x => c * p (l • x)) (rotateAboutZ (-t) ∘ x) = 2 * Real.cos (↑2 * t) * (fun x => c * p (l • x)) x
  · have r (t) : l•(rotateAboutZ t∘x)=rotateAboutZ t∘(l•x) := by
      ext i k; /-> i : Fin 8;  k : Fin 3  ⊢ ((l • rotateAboutZ t ∘ x) i).ofLp k = ((rotateAboutZ t ∘ (l • x)) i).ofLp k -/ fin_cases k <;> simp [rotateAboutZ] <;> ring
    simp only [r]; /-> ⊢ c * p (rotateAboutZ t ∘ (l • x)) + c * p (rotateAboutZ (-t) ∘ (l • x)) = 2 * Real.cos (↑2 * t) * (c * p (l • x)) -/ linear_combination c*h.2.2 t (l•x)
lemma exi : ∃ p,states.IsState p := by
  have b : ContDiff ℝ (⊤:ℕ∞) bu := expNegInvGlue.contDiff.comp (contDiff_const.sub (ContDiff.sum fun i _=>ContDiff.norm_sq ℝ (by fun_prop)))
  have q (i k) : ContDiff ℝ (⊤:ℕ∞) fun x:X=>x i k := by fun_prop
  have a : ContDiff ℝ (⊤:ℕ∞) fun x=>P x*bu x := by
    simp only [P,PP]
    fun_prop
  have s : HasCompactSupport fun x=>P x*bu x := by
    refine HasCompactSupport.intro (isCompact_closedBall 0 100) fun x h=>mul_eq_zero_of_right _ (expNegInvGlue.zero_of_nonpos ?_)
    --> x : X;  h : x ∉ Metric.closedBall 0 100  ⊢ 1000 - ∑ i, ‖x i‖ ^ 2 ≤ 0
    contrapose! h
    --> h : 0 < 1000 - ∑ i, ‖x i‖ ^ 2  ⊢ x ∈ Metric.closedBall 0 100
    rw [mem_closedBall_zero_iff,pi_norm_le_iff_of_nonneg (by norm_num)]; intro i
    --> i : Fin 8  ⊢ ‖x i‖ ≤ 100
    have := Finset.single_le_sum (fun i _=>sq_nonneg ‖x i‖) (Finset.mem_univ i)
    --> this : ‖x i‖ ^ 2 ≤ ∑ x_1, ‖x x_1‖ ^ 2
    nlinarith
  have I : 0<∫ x,(P x*bu x)^2 := by
    refine integral_pos_of_integrable_nonneg_nonzero (x:=fun i:Fin 8=>!₂[if i=0 then 1 else 0,1,(i.val:ℝ)]) (a.continuous.pow 2) (ic s (a.continuous.pow 2) (by simp)) (fun x=>sq_nonneg _) (pow_ne_zero _ (mul_ne_zero ?_ (expNegInvGlue.pos_of_pos ?_).ne'))
    --> ⊢ (P fun i => !₂[if i = 0 then 1 else 0, 1, ↑↑i]) ≠ 0
    · simp [P,PP]; /-> ⊢ (((((¬2 - 1 = 0 ∧ ¬3 - 1 = 0) ∧ ¬4 - 1 = 0) ∧ ¬3 - 2 = 0) ∧ ¬4 - 2 = 0) ∧ ¬4 - 3 = 0) ∧ (¬6 - 5 = 0 ∧ ¬7 - 5 = 0) ∧ ¬7 - 6 = 0 -/ norm_num
    --> ⊢ 0 < 1000 - ∑ i, ‖(fun i => !₂[if i = 0 then 1 else 0, 1, ↑↑i]) i‖ ^ 2
    · simp only [EuclideanSpace.real_norm_sq_eq,Fin.sum_univ_three,Fin.sum_univ_eight]; simp; /-> ⊢ 1 + 1 + (1 + 1) + (1 + 2 ^ 2) + (1 + 3 ^ 2) + (1 + 4 ^ 2) + (1 + 5 ^ 2) + (1 + 6 ^ 2) + (1 + 7 ^ 2) < 1000 -/ norm_num
  refine ⟨_,scale a s al (√(∫ x,(P x*bu x)^2))⁻¹ 1 one_ne_zero ?_⟩
  --> ⊢ ∫ (x : X), ((√(∫ (x : X), (P x * bu x) ^ 2))⁻¹ * (P (1 • x) * bu (1 • x))) ^ 2 = 1
  simp only [one_smul,mul_pow (_⁻¹),integral_const_mul]
  --> ⊢ (√(∫ (x : X), (P x * bu x) ^ 2))⁻¹ ^ 2 * ∫ (a : X), (P a * bu a) ^ 2 = 1
  rw [inv_pow,Real.sq_sqrt I.le,inv_mul_cancel₀ I.ne']
lemma upper (b:ℝ) (hb:nuclearRepulsion nuclei<b) (b0:0<b) : ∃ p,states.IsState p ∧ states.energy p<b := by
  by_contra! H
  --> H : ∀ (p : (Fin 8 → Space) → ℝ), states.IsState p → b ≤ states.energy p  ⊢ False
  have I (p) (h:states.IsState p) : Integrable fun x=>kinetic states.mass p x+states.potential x*p x^2 := Integrable.of_integral_ne_zero (b0.trans_le (H p h)).ne'
  obtain ⟨p,h⟩ := exi
  --> p : (Fin 8 → Space) → ℝ;  h : states.IsState p
  have po := pot
  --> po : ∀ (x : X), states.potential x = EE x - ∑ i, U 0 (x i) + 406087149268608625 / 60911373090502578
  rw [←nr] at po
  --> po : ∀ (x : X), states.potential x = EE x - ∑ i, U 0 (x i) + nuclearRepulsion nuclei
  generalize nuclearRepulsion nuclei=C at *
  --> C : ℝ;  hb : C < b;  po : ∀ (x : X), states.potential x = EE x - ∑ i, U 0 (x i) + C
  have u (i) : Integrable fun x:X=>U 0 (x i)*p x^2 := by
    refine (((((ir h i R0).const_mul 4).add ((ir h i R1).const_mul 3)).add (ir h i R2)).add (ir h i R3)).congr (.of_forall fun x=>?_)
    --> x : X
    --> ⊢ ((((fun x => 4 * (‖x i - R0‖⁻¹ * p x ^ 2)) + fun x => 3 * (‖x i - R1‖⁻¹ * p x ^ 2)) + fun x => ‖x i - R2‖⁻¹ * p x ^ 2) + fun x => ‖x i - R3‖⁻¹ * p x ^ 2) x = (fun x => U 0 (x i) * p x ^ 2) x
    simp [U,sr]; /-> ⊢ 4 * (‖x i - R0‖⁻¹ * p x ^ 2) + 3 * (‖x i - R1‖⁻¹ * p x ^ 2) + ‖x i - R2‖⁻¹ * p x ^ 2 + ‖x i - R3‖⁻¹ * p x ^ 2 = (4 / ‖x i - R0‖ + 3 / ‖x i - R1‖ + ‖x i - R2‖⁻¹ + ‖x i - R3‖⁻¹) * p x ^ 2 -/ ring
  have Z := (i2' h).const_mul C
  --> Z : Integrable (fun x => C * p x ^ 2) volume
  have E : Integrable fun x=>EE x*p x^2 := by
    refine ((((I p h).sub (iK h)).sub Z).add (integrable_finset_sum .univ fun i _=>u i)).congr (.of_forall fun x=>?_)
    --> x : Fin 8 → Space
    --> ⊢ (((fun x => kinetic states.mass p x + states.potential x * p x ^ 2) - kinetic states.mass p - fun x => C * p x ^ 2) + fun a => ∑ i, U 0 (a i) * p a ^ 2) x = (fun x => EE x * p x ^ 2) x
    simp only [Pi.add_apply,Pi.sub_apply,po,←Finset.sum_mul]; /-> ⊢ kinetic states.mass p x + (EE x - ∑ i, U 0 (x i) + C) * p x ^ 2 - kinetic states.mass p x - C * p x ^ 2 + (∑ i, U 0 (x i)) * p x ^ 2 = EE x * p x ^ 2 -/ ring
  let f := fun l:ℝ=>l^2*(∫ x,kinetic states.mass p x)+l*(∫ x,EE x*p x^2)+C
  have T : Tendsto f (𝓝 0) (𝓝 C) := Continuous.tendsto' (by fun_prop) _ _ (by simp [f])
  refine hb.not_ge (ge_of_tendsto (T.mono_left (nhdsWithin_le_nhds (s:=Set.Ioi 0))) (eventually_nhdsWithin_of_forall fun l (k:0<l)=>?_))
  --> l : ℝ;  k : 0 < l  ⊢ b ≤ f l
  obtain ⟨c,J⟩ : ∃ c:ℝ,∀ F:X→ℝ,∫ x,c^2*F (l•x)=∫ x,F x := by
    refine ⟨√(l^Module.finrank ℝ X),fun F=>?_⟩
    --> F : X → ℝ  ⊢ ∫ (x : X), √(l ^ Module.finrank ℝ X) ^ 2 * F (l • x) = ∫ (x : X), F x
    rw [integral_const_mul,Measure.integral_comp_smul,Real.sq_sqrt (by positivity),abs_of_pos (by positivity),smul_eq_mul]; /-> ⊢ l ^ Module.finrank ℝ X * ((l ^ Module.finrank ℝ X)⁻¹ * ∫ (x : X), F x) = ∫ (x : X), F x -/ field_simp
  have S := scale h.1 h.2.1 h.2.2.1 c l k.ne' (by simp only [mul_pow]; /-> ⊢ ∫ (x : X), c ^ 2 * p (l • x) ^ 2 = 1 -/ exact (J fun x=>p x^2).trans h.2.2.2)
  --> S : states.IsState fun x => c * p (l • x)
  have K (x:X) : kinetic states.mass (fun x=>c*p (l•x)) x=c^2*l^2*kinetic states.mass p (l•x) := by
    have d : HasFDerivAt (fun x=>c*p (l•x)) _ x := ((h.1.differentiable (by simp) (l•x)).hasFDerivAt.comp x ((hasFDerivAt_id (𝕜:=ℝ) x).const_smul l)).const_mul c
    --> d : HasFDerivAt (fun x => c * p (l • x)) (c • fderiv ℝ p (l • x) ∘SL (l • ContinuousLinearMap.id ℝ X)) x
    simp only [kinetic,d.fderiv,Finset.mul_sum]
    --> ⊢ ∑ x_1, ∑ x_2, (c • fderiv ℝ p (l • x) ∘SL (l • ContinuousLinearMap.id ℝ X)) (Pi.single x_1 (EuclideanSpace.single x_2 1)) ^ 2 / (2 * states.mass x_1) = ∑ x_1, ∑ i, c ^ 2 * l ^ 2 * ((fderiv ℝ p (l • x)) (Pi.single x_1 (EuclideanSpace.single i 1)) ^ 2 / (2 * states.mass x_1))
    refine Finset.sum_congr rfl fun i _=>Finset.sum_congr rfl fun j _=>?_
    --> i : Fin 8;  x✝¹ : i ∈ Finset.univ;  j : Fin 3;  x✝ : j ∈ Finset.univ
    --> ⊢ … (Pi.single i (EuclideanSpace.single j 1)) ^ 2 / (2 * states.mass i) = c ^ 2 * l ^ 2 * ((fderiv ℝ p (l • x)) (Pi.single i (EuclideanSpace.single j 1)) ^ 2 / (2 * states.mass i))
    simp; /-> ⊢ (c * (l * …)) ^ 2 / (2 * states.mass i) = c ^ 2 * l ^ 2 * ((fderiv ℝ p (l • x)) (Pi.single i (EuclideanSpace.single j 1)) ^ 2 / (2 * states.mass i)) -/ ring
  have A := (iK h).const_mul (l^2)
  --> A : Integrable (fun x => l ^ 2 * kinetic states.mass p x) volume
  have B := E.const_mul l
  --> B : Integrable (fun x => l * (EE x * p x ^ 2)) volume
  refine (H _ S).trans ((integral_mono (I _ S) ((((A.add B).add Z).comp_smul k.ne').const_mul (c^2)) fun x=>?_).trans_eq ?_)
  --> x : Fin 8 → Space
  --> ⊢ kinetic states.mass (fun x => c * p (l • x)) x + states.potential x * (c * p (l • x)) ^ 2 ≤ c ^ 2 * (((fun x => l ^ 2 * kinetic states.mass p x) + fun x => l * (EE x * p x ^ 2)) + fun x => C * p x ^ 2) (l • x)
  · have e : EE x=l*EE (l•x) := by
      simp only [EE,Finset.mul_sum,Pi.smul_apply,←smul_sub,norm_smul,Real.norm_of_nonneg k.le]
      --> ⊢ ∑ i, ∑ j < i, 1 / ‖x i - x j‖ = ∑ x_1, ∑ i < x_1, l * (1 / (l * ‖x x_1 - x i‖))
      refine Finset.sum_congr rfl fun i _=>Finset.sum_congr rfl fun j _=>?_
      --> i : Fin 8;  x✝¹ : i ∈ Finset.univ;  j : Fin 8;  x✝ : j ∈ Finset.Iio i
      --> ⊢ 1 / ‖x i - x j‖ = l * (1 / (l * ‖x i - x j‖))
      field_simp
    have : 0≤(∑ i,U 0 (x i))*(c*p (l•x))^2 := by unfold U sr; /-> ⊢ 0 ≤ (∑ i, (4 / √(‖x i - R0‖ ^ 2 + 0) + 3 / √(‖x i - R1‖ ^ 2 + 0) + 1 / √(‖x i - R2‖ ^ 2 + 0) + 1 / √(‖x i - R3‖ ^ 2 + 0))) * (c * p (l • x)) ^ 2 -/ positivity
    simp only [Pi.add_apply,K,po,e]; /-> ⊢ c ^ 2 * l ^ 2 * kinetic states.mass p (l • x) + (l * EE (l • x) - ∑ i, U 0 (x i) + C) * (c * p (l • x)) ^ 2 ≤ c ^ 2 * (l ^ 2 * kinetic states.mass p (l • x) + l * (EE (l • x) * p (l • x) ^ 2) + C * p (l • x) ^ 2) -/ linarith only [this]
  --> ⊢ ∫ (x : Fin 8 → Space), c ^ 2 * (((fun x => l ^ 2 * kinetic states.mass p x) + fun x => l * (EE x * p x ^ 2)) + fun x => C * p x ^ 2) (l • x) = f l
  · rw [J,integral_add' (A.add B) Z,integral_add' A B]
    --> ⊢ ((∫ (a : Fin 8 → Space), l ^ 2 * kinetic states.mass p a) + ∫ (a : Fin 8 → Space), l * (EE a * p a ^ 2)) + ∫ (a : Fin 8 → Space), C * p a ^ 2 = f l
    simp only [integral_const_mul,h.2.2.2,mul_one,f]

theorem main : Facts → Claim (-45.05316) ∧ ¬Claim (6.66687) := by
  intro _
  --> a✝ : Facts
  obtain ⟨p,h,k⟩ := upper 6.66686 (by rw [nr]; norm_num) (by norm_num)
  --> p : (Fin 8 → Space) → ℝ;  h : states.IsState p;  k : states.energy p < 6.66686
  have l : ∀ y∈states.energy '' {p | states.IsState p},LB≤y := by
    rintro _ ⟨q,a,rfl⟩; /-> q : (Fin 8 → Space) → ℝ;  a : q ∈ {p | states.IsState p}  ⊢ LB ≤ states.energy q -/ exact lower q a
  refine ⟨le_trans (by norm_num [LB]) (le_csInf ⟨_,p,h,rfl⟩ l),fun c=>?_⟩
  --> c : Claim 6.66687  ⊢ False
  have := (le_trans c (csInf_le ⟨_,l⟩ ⟨p,h,rfl⟩)).trans_lt k
  --> this : 6.66687 < 6.66686
  norm_num at this
```
